# BeN₂H₃⁺: spin 7: bounds proved in Lean

## Problem

I want rigorous lower and upper bounds on the lowest energy, in hartree, of the cluster BeN₂H₃⁺, among states with a total spin of at least 7. The Hamiltonian is the nonrelativistic Coulomb one, with fixed point nuclei, and the energy includes their repulsion. The Lean file below gives their positions in bohr.

## Result

The exact value is between -150.052 and -121.555. The bounds differ by 19% of the size of the lower one.

## The claim in Lean 4

```lean
import Mathlib

open MeasureTheory

abbrev Space := EuclideanSpace ℝ (Fin 3)

/-- `N` quantum particles: their masses, their potential energy, and a condition on their wave function. -/
structure Particles (N : ℕ) where
  mass : Fin N → ℝ
  potential : (Fin N → Space) → ℝ
  Allowed : ((Fin N → Space) → ℝ) → Prop

def Particles.IsState {N : ℕ} (S : Particles N) (ψ : (Fin N → Space) → ℝ) : Prop :=
  ContDiff ℝ (⊤ : ℕ∞) ψ ∧ HasCompactSupport ψ ∧ S.Allowed ψ ∧ ∫ x, ψ x ^ 2 = 1

noncomputable def kinetic {N : ℕ} (mass : Fin N → ℝ) (ψ : (Fin N → Space) → ℝ)
    (x : Fin N → Space) : ℝ :=
  ∑ i, ∑ k, fderiv ℝ ψ x (Pi.single i (EuclideanSpace.single k 1)) ^ 2 / (2 * mass i)

noncomputable def Particles.energy {N : ℕ} (S : Particles N) (ψ : (Fin N → Space) → ℝ) : ℝ :=
  ∫ x, (kinetic S.mass ψ x + S.potential x * ψ x ^ 2)

noncomputable def Particles.groundEnergy {N : ℕ} (S : Particles N) : ℝ :=
  sInf (S.energy '' {ψ | S.IsState ψ})

/-- The Pauli principle for electrons, of which the first `up` have spin up and the rest spin down. -/
def Pauli {N : ℕ} (up : ℕ) (ψ : (Fin N → Space) → ℝ) : Prop :=
  ∀ i j : Fin N, i ≠ j → (i.val < up ↔ j.val < up) → ∀ x, ψ (x ∘ Equiv.swap i j) = -ψ x

/-- The Coulomb energy of electrons at `x`, among nuclei given as (charge, position). -/
noncomputable def coulomb {N : ℕ} (nuclei : List (ℝ × Space)) (x : Fin N → Space) : ℝ :=
  ∑ i, ((∑ j ∈ Finset.Iio i, 1 / ‖x i - x j‖) - (nuclei.map fun n => n.1 / ‖x i - n.2‖).sum)

/-- The Coulomb repulsion of the nuclei, with each pair counted once. -/
noncomputable def nuclearRepulsion : List (ℝ × Space) → ℝ
  | [] => 0
  | n :: rest => (rest.map fun m => n.1 * m.1 / ‖n.2 - m.2‖).sum + nuclearRepulsion rest

/-- `N` electrons, `up` of them with spin up, among fixed nuclei. -/
noncomputable def molecule (N up : ℕ) (nuclei : List (ℝ × Space)) : Particles N where
  mass _ := 1
  potential x := coulomb nuclei x + nuclearRepulsion nuclei
  Allowed := Pauli up

/-- The same particles, with a further condition on their wave function. -/
def Particles.restrict {N : ℕ} (S : Particles N) (P : ((Fin N → Space) → ℝ) → Prop) : Particles N :=
  { S with Allowed := fun ψ => S.Allowed ψ ∧ P ψ }

/-- The same particles, with `V` added to their potential energy. -/
def Particles.perturb {N : ℕ} (S : Particles N) (V : (Fin N → Space) → ℝ) : Particles N :=
  { S with potential := fun x => S.potential x + V x }

/-- The energy levels, by the min-max principle. They are counted from 0, with multiplicity. -/
noncomputable def Particles.level {N : ℕ} (S : Particles N) (k : ℕ) : ℝ :=
  sInf {E | ∃ ψ : Fin (k + 1) → (Fin N → Space) → ℝ, ∀ c : Fin (k + 1) → ℝ, ∑ a, c a ^ 2 = 1 →
    S.IsState (∑ a, c a • ψ a) ∧ S.energy (∑ a, c a • ψ a) ≤ E}

noncomputable def mean {N : ℕ} (f ψ : (Fin N → Space) → ℝ) : ℝ :=
  ∫ x, f x * ψ x ^ 2

/-- The value of `A` in the ground state, or its least value if there are several: the lower limit of
`A ψ` as the energy of `ψ` tends to the lowest. -/
noncomputable def Particles.groundValue {N : ℕ} (S : Particles N) (A : ((Fin N → Space) → ℝ) → ℝ) : ℝ :=
  sSup {a | ∃ ε > 0, ∀ ψ, S.IsState ψ → S.energy ψ ≤ S.groundEnergy + ε → a ≤ A ψ}

noncomputable def nuclei : List (ℝ × Space) :=
  [(7, !₂[0.004, 0.644, 0.171]), (7, !₂[-0.001, -0.262, -1.933]), (4, !₂[0.003, -0.165, 3.152]),
   (1, !₂[-0.02, -0.739, 5.548]), (1, !₂[-0.018, 0.919, -3.506]), (1, !₂[0.007, -2.195, -2.317])]

noncomputable def quantity : ℝ :=
  (molecule 20 17 nuclei).groundEnergy

def Claim (bound : ℝ) : Prop :=
  bound ≤ quantity
```

## Numerical facts

These assertions were checked in ball arithmetic. The proof assumes them, as the proposition `Facts` about exact real numbers, with their definitions in the namespace `Numerics`. A body of `...` stands for an array in the certificate.

```python
# Left out here: 62 repetitive lines, which define qm_gauss_derivative, qm_gauss_coefficient, qm_boys_down, qm_hermite_coulomb, qm_expansion, qm_product, qm_overlap, qm_slopes, qm_triple.

def ZZ(a: Nat) -> Real:
    return (real(7) if a == 0 else real(7) if a == 1 else real(4) if a == 2 else real(1) if a == 3 else real(1) if a == 4 else real(1))
def XX(a: Nat, k: Nat) -> Real:
    return ((real(0.004) if k == 0 else real(0.644) if k == 1 else real(0.171)) if a == 0 else (real(-0.001) if k == 0 else real(-0.262) if k == 1 else real(-1.933)) if a == 1 else (real(0.003) if k == 0 else real(-0.165) if k == 1 else real(3.152)) if a == 2 else (real(-0.02) if k == 0 else real(-0.739) if k == 1 else real(5.548)) if a == 3 else (real(-0.018) if k == 0 else real(0.919) if k == 1 else real(-3.506)) if a == 4 else (real(0.007) if k == 0 else real(-2.195) if k == 1 else real(-2.317)))
EN = sum(ZZ(a)*ZZ(b)/sqrt(sum((XX(a,k)-XX(b,k))**2 for k in range(3))) for a in range(6) for b in range(a))

def nn() -> Nat: ...
def ng() -> Nat: ...
def rr(i: Nat) -> Real: ...
def gy(i: Nat) -> Real: ...
def ee(i: Nat) -> Real: ...
def vv(i: Nat) -> Real: ...
def qq(a: Nat,i: Nat) -> Real: ...
def WW(t: Nat,i: Nat) -> Real: ...
def MM(t: Nat,i: Nat) -> Real: ...
def FF(t: Nat,l: Nat,k: Nat,i: Nat) -> Real: ...
def QQ(t: Nat,l: Nat,k: Nat,i: Nat) -> Real: ...
def SS(a: Nat,r: Real) -> Real:
    return sum(qq(a,j)*erf(1/sqrt(2/9+vv(j))*r) for j in range(6))-ZZ(a)
def Qb(t: Nat,l: Nat,i: Nat,x: Real,y: Real,z: Real,u: Real,v: Real,w: Real) -> Real:
    return QQ(t,l,0,i)*x*u+QQ(t,l,1,i)*(x*v+y*u)+QQ(t,l,2,i)*(x*w+z*u)+QQ(t,l,3,i)*y*v+QQ(t,l,4,i)*(y*w+z*v)+QQ(t,l,5,i)*z*w+0.00000000001*i*(y*v+z*w)
def dl(i: Nat,j: Nat) -> Real:
    return 1 if i==j else 0
def cp(t: Nat,i: Nat) -> Real:
    return WW(t,i)*rr(i)**2/2
def cq(t: Nat,l: Nat,i: Nat) -> Real:
    s=SS(t%6,rr(i))
    return WW(t,i)*l*(real(l)+1)/2+min(rr(i)*s,rr(i+1)*s)+MM(t,i)*rr(i)**2
def cm(t: Nat,l: Nat,i: Nat,p: Real,q: Real,f: Real,g: Real,a: Nat,b: Nat) -> Real:
    return p*(0.9994*dl(a,3)*dl(b,3)+0.0003*(dl(a,4)*dl(b,4)+dl(a,5)*dl(b,5)))+q*(dl(a,0)+dl(a,4))*(dl(b,0)+dl(b,4))+Qb(t,l,i+1,dl(a,0)+dl(a,3),dl(a,1)+f*(dl(a,0)+dl(a,5)),dl(a,2)+g*(dl(a,0)+dl(a,5)),dl(b,0)+dl(b,3),dl(b,1)+f*(dl(b,0)+dl(b,5)),dl(b,2)+g*(dl(b,0)+dl(b,5)))-Qb(t,l,i,dl(a,0),dl(a,1),dl(a,2),dl(b,0),dl(b,1),dl(b,2))
def hh(i: Nat) -> Real:
    return rr(i+1)-rr(i)
@table(12,5,nn())
def cqt(t: Nat,l: Nat,i: Nat) -> Real:
    return cq(t,l,i)*hh(i)
def bs(k: Nat,j: Nat,s: Nat,d: Real) -> Nat:
    return j if k==0 else bs(k-1,j+s if rr(min(j+s,nn()))<=d else j,s//2,d)
def loc(d: Real) -> Nat:
    j=min(bs(15,0,16384,d),nn())
    return j if rr(j)<=d else 0
@table(6,3,ng()+1)
def gp(a: Nat,k: Nat,i: Nat) -> Real:
    return max(0,max(0 if i==0 else gy(i)-XX(a,k),XX(a,k)-gy(i+1) if i<ng() else 0))
@table(ng()+1,ng()+1,6)
def lc(i: Nat,j: Nat,a: Nat) -> Nat:
    return loc(sqrt(gp(a,1,i)**2+gp(a,2,j)**2))
def nm(t: Nat,l: Nat,k: Nat) -> Real:
    return sum(hh(i)*(FF(t,l,k,i)**2/rr(i)**2) for i in range(nn()))
def trc(s: Nat) -> Real:
    return sum((2*real(l)+1)*sum(nm(6*s+a,l,k) for k in range(2)) for a in range(6) for l in range(4))
DD=sum(qq(a//6,a%6)*(2*(1/sqrt(vv(a%6)+vv(b%6)))/sqrt(pi)*boys(0,(1/sqrt(vv(a%6)+vv(b%6)))**2*sum((XX(a//6,k)-XX(b//6,k))**2 for k in range(3))))*qq(b//6,b%6) for a in range(36) for b in range(36))
assert 0<rr(0) and all(rr(i)<rr(i+1) for i in range(nn()))
assert all(0<vv(j) and all(0<=qq(a,j) for a in range(6)) for j in range(6))
assert all(WW(t,i+1)<=WW(t,i) and MM(t,i+1)<=MM(t,i) for t in range(12) for i in range(nn()))
assert all(0<=WW(t,nn()) and 0<=MM(t,nn()) and 0<=ZZ(t%6) and 2*ZZ(t%6)*rr(0)<=WW(t,0) and 0<=SS(t%6,rr(nn()))+MM(t,nn())*rr(nn()) for t in range(12))
assert all(ZZ(t%6)*rr(0)**2<=QQ(t,l,0,0) and psd(3,lambda a,b: dl(a,1)*dl(b,1)+dl(a,2)*dl(b,2)-Qb(t,l,nn(),dl(a,0),dl(a,1),dl(a,2),dl(b,0),dl(b,1),dl(b,2))) and all(psd(6,lambda a,b: cm(t,l,i,cp(t,i)/hh(i),cqt(t,l,i),FF(t,l,0,i)*hh(i),FF(t,l,1,i)*hh(i),a,b)) for i in range(nn())) for t in range(12) for l in range(5))
assert all(FF(t,4,k,i)==0 for t in range(12) for k in range(2) for i in range(nn()))
assert all(sum(WW(6*s+a,lc(i,j,a)) for a in range(6))<=1 and sum(MM(6*s+a,lc(i,j,a)) for a in range(6))<=ee(s) for i in range(ng()+1) for j in range(ng()+1) for s in range(2))
assert -150.052<=EN-DD/2-20*(1/sqrt(2*pi*(2/9)))-17*ee(0)-3*ee(1)-trc(0)-trc(1)

def ba(i: Nat) -> Real: ...
def bA(i: Nat,k: Nat) -> Real: ...
def bC(s: Nat,i: Nat,p: Nat) -> Real: ...
def ov(i: Nat,j: Nat,k: Nat) -> Real:
    return qm_overlap(ba(i),bA(i,k),0,ba(j),bA(j,k),0)
@table(97,97)
def bS(i: Nat,j: Nat) -> Real:
    return prod(ov(i,j,k) for k in range(3))
@table(97,97)
def bK(i: Nat,j: Nat) -> Real:
    return prod(qm_product(ba(i),bA(i,k),0,ba(j),bA(j,k),0,0) for k in range(3))
@table(97,97,3)
def bP(i: Nat,j: Nat,k: Nat) -> Real:
    return (ba(i)*bA(i,k)+ba(j)*bA(j,k))/(ba(i)+ba(j))
def bV(i: Nat,j: Nat,a: Nat) -> Real:
    return 2*pi/(ba(i)+ba(j))*(bK(i,j)*boys(0,(ba(i)+ba(j))*sum((bP(i,j,k)-XX(a,k))**2 for k in range(3))))
def bH(i: Nat,j: Nat) -> Real:
    return sum(prod(qm_slopes(ba(i),bA(i,m),0,ba(j),bA(j,m),0) if m==k else ov(i,j,m) for m in range(3))/2 for k in range(3))-sum(ZZ(a)*bV(i,j,a) for a in range(6))
def bG(i: Nat,j: Nat,r: Nat,s: Nat) -> Real:
    p=ba(i)+ba(j)
    q=ba(r)+ba(s)
    return 2*pi**2*sqrt(pi/(p+q))/(p*q)*(bK(i,j)*(bK(r,s)*boys(0,p*q/(p+q)*sum((bP(i,j,k)-bP(r,s,k))**2 for k in range(3)))))
@table(17,17)
def bW0(i: Nat,j: Nat) -> Real:
    return sum(bC(0,j,p)*sum(bS(p,q)*bC(0,i,q) for q in range(97)) for p in range(97))-sum(bW0(k,j)*bW0(k,i)/bW0(k,k) for k in range(i))
@table(17,97)
def bU0(i: Nat,p: Nat) -> Real:
    return (bC(0,i,p)-sum(bW0(k,i)/sqrt(bW0(k,k))*bU0(k,p) for k in range(i)))/sqrt(bW0(i,i))
@table(97,97)
def bD0(p: Nat,q: Nat) -> Real:
    return sum(bU0(i,p)*bU0(i,q) for i in range(17))
@table(3,3)
def bW1(i: Nat,j: Nat) -> Real:
    return sum(bC(1,j,p)*sum(bS(p,q)*bC(1,i,q) for q in range(97)) for p in range(97))-sum(bW1(k,j)*bW1(k,i)/bW1(k,k) for k in range(i))
@table(3,97)
def bU1(i: Nat,p: Nat) -> Real:
    return (bC(1,i,p)-sum(bW1(k,i)/sqrt(bW1(k,k))*bU1(k,p) for k in range(i)))/sqrt(bW1(i,i))
@table(97,97)
def bD1(p: Nat,q: Nat) -> Real:
    return sum(bU1(i,p)*bU1(i,q) for i in range(3))
EU=EN+sum((bD0(p,q)+bD1(p,q))*bH(p,q) for p in range(97) for q in range(97))+sum(((bD0(p,q)+bD1(p,q))*(bD0(r,s)+bD1(r,s))-bD0(p,s)*bD0(q,r)-bD1(p,s)*bD1(q,r))*bG(p,q,r,s) for p in range(97) for q in range(97) for r in range(97) for s in range(97))/2
assert all(0<ba(i) for i in range(97)) and all(0<bW0(i,i) for i in range(17)) and all(0<bW1(i,i) for i in range(3)) and EU < -121.555
```

The certificate's arrays, by value or by size: nn = 17000; ng = 5299; rr: 17001; gy: 5300; WW: 12 × 17001; MM: 12 × 17001; ee = [0.15099099802225682, 4.2320209752262565]; FF: 12 × 5 × 2 × 17000; QQ: 12 × 5 × 6 × 17001; qq: 6 × 6; vv = [0.001, 0.15, 0.5, 1.2, 3.0, 8.0]; ba: 97; bA: 97 × 3; bC: 2 × 17 × 97.

## Proof

Comments that start with `-->` or `/->` are Lean's own output: what is new in the first goal and its hypotheses before the next tactic, apart from very long entries. In them, … is a subterm that hasn't changed since that goal or hypothesis was last shown.

```lean
-- Left out here: 1193 repetitive declarations (Config, unit, unitOf, …, orbitals_of_gramSchmidt).
section
open QM Numerics
noncomputable def cen (a:ℕ) : Space := !₂[XX a 0,XX a 1,XX a 2]
lemma nuc : nuclei = nucleiOf 6 ZZ XX := rfl
lemma enuc : nuclearRepulsion nuclei = EN := by rw [nuc,nuclearRepulsion_nucleiOf]; /-> ⊢ ∑ a ∈ Finset.range 6, ∑ b ∈ Finset.range a, ZZ a * ZZ b / √(∑ k ∈ Finset.range 3, (XX a k - XX b k) ^ 2) = EN -/ rfl
end

-- Module Lo
def Lo.Facts : Prop :=
  (((0 : ℝ) < (Numerics.«rr» (0 : ℕ))) ∧ (∀ «i» : ℕ, «i» < (Numerics.«nn») → ((Numerics.«rr» «i») < (Numerics.«rr» («i» + (1 : ℕ)))))) ∧
  (∀ «j» : ℕ, «j» < (6 : ℕ) → (((0 : ℝ) < (Numerics.«vv» «j»)) ∧ (∀ «a» : ℕ, «a» < (6 : ℕ) → ((0 : ℝ) ≤ (Numerics.«qq» «a» «j»))))) ∧
  (∀ … (the rest restates the numerics in Lean)
section
open QM Numerics Finset
noncomputable section
def idx (g:ℕ→ℝ) (n:ℕ) (r:ℝ) := Nat.findGreatest (fun i=>g i ≤ r) n
lemma idx_le {g n r} : idx g n r ≤ n := Nat.findGreatest_le _
lemma le_idx {g:ℕ→ℝ} {n r i} (a:i ≤ n) (b:g i ≤ r) : i ≤ idx g n r := Nat.le_findGreatest a b
lemma idx_sp {g n r} (h:idx g n r≠0) : g (idx g n r) ≤ r := Nat.findGreatest_of_ne_zero (P:=fun i=>g i ≤ r) rfl h
def st (F:ℕ→ℝ) (r:ℝ) := F (idx rr nn r)
@[fun_prop] lemma st_m (F) : Measurable (st F) :=
  (measurable_from_nat (f:=F)).comp (Monotone.measurable (f:=idx rr nn) fun _ _ h=>Nat.findGreatest_mono_left (fun _ k=>le_trans k h) _)
lemma st_b (F) : ∃C,∀r,|st F r| ≤ C := ⟨∑i∈range (nn+1),|F i|,fun _=>single_le_sum (f:=fun i=>|F i|) (fun _ _=>abs_nonneg _) (mem_range_succ_iff.2 idx_le)⟩
lemma st_l (F) : LocallyIntegrable (st F) := by
  obtain ⟨C,h⟩ := st_b F
  --> C : ℝ;  h : ∀ (r : ℝ), |st F r| ≤ C
  exact (memLp_top_of_bound (st_m F).aestronglyMeasurable C (.of_forall h)).locallyIntegrable le_top
lemma st_s (F) (c:Space) : Slow fun x=>st F ‖x-c‖ := by
  obtain ⟨C,h⟩ := st_b F
  --> C : ℝ;  h : ∀ (r : ℝ), |st F r| ≤ C
  exact ⟨by fun_prop,C,0,fun x=>by simpa using h _⟩
lemma anti {F:ℕ→ℝ} {n i j} (h:∀i<n,F (i+1) ≤ F i) (a:i ≤ j) (b:j ≤ n) : F j ≤ F i := by
  induction j,a using Nat.le_induction with
  --> b : i ≤ n  ⊢ F i ≤ F i
  | base => rfl
  --> ih : j ≤ n → F j ≤ F i;  b : j + 1 ≤ n  ⊢ F (j + 1) ≤ F i
  | succ j _ ih => exact (h j b).trans (ih (by omega))
lemma mv {f:ℝ→ℝ} {a b:ℝ} (h:a<b) (c:Continuous f) : ∃x∈Set.Icc a b,∫r in a..b,f r=(b-a)*f x := by
  have d (x) := (c.integral_hasStrictDerivAt a x).hasDerivAt
  --> d : ∀ (x : ℝ), HasDerivAt (fun u => ∫ (x : ℝ) in a..u, f x) (f x) x
  obtain ⟨x,m,e⟩ := exists_hasDerivAt_eq_slope _ f h (fun x _=>(d x).continuousAt.continuousWithinAt) (fun x _=>d x)
  --> x : ℝ;  m : x ∈ Set.Ioo a b;  e : f x = ((∫ (x : ℝ) in a..b, f x) - ∫ (x : ℝ) in a..a, f x) / (b - a)
  refine ⟨x,⟨m.1.le,m.2.le⟩,?_⟩
  --> ⊢ ∫ (r : ℝ) in a..b, f r = (b - a) * f x
  rw [e,mul_div_cancel₀ _ (sub_pos.2 h).ne'];/-> ⊢ ∫ (r : ℝ) in a..b, f r = (∫ (x : ℝ) in a..b, f x) - ∫ (x : ℝ) in a..a, f x -/ simp
lemma dev {R:ℝ→ℝ} (T:Test R) {a b x:ℝ} (h:a<b) (m:x∈Set.Icc a b) : (R x-R a)^2/(b-a) ≤ ∫r in a..b,deriv R r^2 := by
  have c := T.1.continuous_deriv (by simp)
  --> c : Continuous (deriv R)
  let k := (R x-R a)/(b-a)
  have A : ∫r in a..x,(2*k*deriv R r-k^2) ≤ ∫r in a..x,deriv R r^2 := intervalIntegral.integral_mono_on m.1 (Continuous.intervalIntegrable (by fun_prop) _ _) (Continuous.intervalIntegrable (by fun_prop) _ _) fun r _=>by nlinarith [sq_nonneg (deriv R r-k)]
  have B : ∫r in a..x,deriv R r^2 ≤ ∫r in a..b,deriv R r^2 := intervalIntegral.integral_mono_interval le_rfl m.1 m.2 (.of_forall fun _=>sq_nonneg _) (Continuous.intervalIntegrable (by fun_prop) _ _)
  rw [intervalIntegral.integral_sub (Continuous.intervalIntegrable (by fun_prop) _ _) (Continuous.intervalIntegrable (by fun_prop) _ _),intervalIntegral.integral_const_mul,intervalIntegral.integral_deriv_eq_sub (fun x _=>T.1.differentiable (by simp) x) (Continuous.intervalIntegrable (by fun_prop) _ _),intervalIntegral.integral_const,smul_eq_mul] at A
  --> A : 2 * k * (R x - R a) - (x - a) * k ^ 2 ≤ ∫ (r : ℝ) in a..x, deriv R r ^ 2
  have e : (R x-R a)^2/(b-a)=2*k*(R x-R a)-(b-a)*k^2 := by have := (sub_pos.2 h).ne'; simp only [k];field_simp;/-> this : b - a ≠ 0  ⊢ (R x - R a) ^ 2 = (R x - R a) ^ 2 * (2 - 1) -/ ring
  nlinarith [mul_le_mul_of_nonneg_right m.2 (sq_nonneg k)]
lemma erfd (x) : HasDerivAt Numerics.erf (2/√Real.pi*Real.exp (-x^2)) x := …  -- left out, as it's much like another proof
@[fun_prop] lemma erfcont : Continuous Numerics.erf := continuous_iff_continuousAt.2 fun x=>(erfd x).continuousAt
@[fun_prop] lemma SSc (a) : Continuous (SS a) := by unfold SS;/-> ⊢ Continuous fun r => ∑ j ∈ range 6, qq a j * erf (1 / √(2 / 9 + vv j) * r) - ZZ a -/ fun_prop
def pot (t:ℕ) (r:ℝ) := SS (t%6) r/r+st (MM t) r
lemma pote (t r) : r^2*pot t r=r*SS (t%6) r+st (MM t) r*r^2 := by
  by_cases h:r=0
  --> h : r = 0
  · simp [h]
  --> h : ¬r = 0
  unfold pot;/-> ⊢ r ^ 2 * (SS (t % 6) r / r + st (MM t) r) = r * SS (t % 6) r + st (MM t) r * r ^ 2 -/ field_simp
lemma potl (t) : LocallyIntegrable fun r=>r^2*pot t r := by
  simp only [pote]
  --> ⊢ LocallyIntegrable (fun r => r * SS (t % 6) r + st (MM t) r * r ^ 2) volume
  refine (Continuous.locallyIntegrable (f:=fun r=>r*SS (t%6) r) (by fun_prop)).add ?_
  --> ⊢ LocallyIntegrable (fun r => st (MM t) r * r ^ 2) volume
  exact locallyIntegrable_iff.2 fun k hk=>((st_l _).integrableOn_isCompact hk).mul_continuousOn (by fun_prop) hk
def den (t l:ℕ) (R:ℝ→ℝ) (r:ℝ) := st (WW t) r*((r^2*deriv R r^2+l*(l+1)*R r^2)/2)+r^2*pot t r*R r^2
lemma deni (t l) {R} (T:Test R) : Integrable (den t l R) := by
  have c := T.1.continuous_deriv (by simp)
  --> c : Continuous (deriv R)
  have := T.1.continuous
  --> this : Continuous R
  refine ((st_l _).integrable_smul_right_of_hasCompactSupport (by fun_prop) ?_).fun_add ((potl t).integrable_smul_right_of_hasCompactSupport (by fun_prop) ?_) <;>
  exact HasCompactSupport.intro T.2 fun x h=>by simp [image_eq_zero_of_notMem_tsupport h,deriv_of_notMem_tsupport h]
def rf (F:ℕ→ℝ) (r:ℝ) := if r∈Set.Ico (rr 0) (rr nn) then st F r/r^2 else 0
@[fun_prop] lemma rfm (F) : Measurable (rf F) := Measurable.ite measurableSet_Ico (by fun_prop) (by fun_prop)
variable (H:Lo.Facts)
include H
lemma rmono {i j} (a:i ≤ j) (b:j ≤ nn) : rr i ≤ rr j := neg_le_neg_iff.1 (anti (F:=fun i=> -rr i) (fun i h=>neg_le_neg (H.1.2 i h).le) a b)
lemma rpos {i} (b:i ≤ nn) : 0<rr i := H.1.1.trans_le (rmono H (Nat.zero_le _) b)
lemma ste {i r} (h:i<nn) (m:r∈Set.Ioo (rr i) (rr (i+1))) (F) : st F r=F i := by
  refine congrArg F (le_antisymm ?_ (le_idx h.le m.1.le))
  --> ⊢ idx rr nn r ≤ i
  by_contra! c
  --> c : i < idx rr nn r  ⊢ False
  linarith [rmono H (i:=i+1) c idx_le,idx_sp (Nat.ne_zero_of_lt c),m.2]
lemma wm {t i j} (h:t<12) (a:i ≤ j) (b:j ≤ nn) : WW t j ≤ WW t i ∧ MM t j ≤ MM t i :=
  ⟨anti (fun i k=>(H.2.2.1 t h i k).1) a b,anti (fun i k=>(H.2.2.1 t h i k).2) a b⟩
lemma wp {t i} (h:t<12) (a:i ≤ nn) : 0 ≤ WW t i ∧ 0 ≤ MM t i :=
  ⟨(H.2.2.2.1 t h).1.trans (wm H h a le_rfl).1,(H.2.2.2.1 t h).2.1.trans (wm H h a le_rfl).2⟩
lemma Sm (t:ℕ) {a b:ℝ} (h:a ≤ b) : SS (t%6) a ≤ SS (t%6) b := by
  refine sub_le_sub_right (sum_le_sum fun j hj=>mul_le_mul_of_nonneg_left ?_ ((H.2.1 j (mem_range.1 hj)).2 _ (by omega))) _
  --> j : ℕ;  hj : j ∈ range 6  ⊢ erf (1 / √(2 / 9 + vv j) * a) ≤ erf (1 / √(2 / 9 + vv j) * b)
  exact monotone_of_hasDerivAt_nonneg erfd (fun x=>by dsimp;positivity) (by gcongr)
lemma cell {t i R} (l) (ht:t<12) (hi:i<nn) (T:Test R) : cp t i*(∫r in rr i..rr (i+1),deriv R r^2)+cq t l i*(∫r in rr i..rr (i+1),R r^2) ≤ ∫r in rr i..rr (i+1),den t l R r := by
  have c := T.1.continuous_deriv (by simp)
  --> c : Continuous (deriv R)
  have := T.1.continuous
  --> this : Continuous R
  simp only [←intervalIntegral.integral_const_mul]
  --> ⊢ (∫ (x : ℝ) in rr i..rr (i + 1), cp t i * deriv R x ^ 2) + ∫ (x : ℝ) in rr i..rr (i + 1), cq t l i * R x ^ 2 ≤ …
  rw [←intervalIntegral.integral_add (Continuous.intervalIntegrable (by fun_prop) _ _) (Continuous.intervalIntegrable (by fun_prop) _ _)]
  --> ⊢ ∫ (x : ℝ) in rr i..rr (i + 1), cp t i * deriv R x ^ 2 + cq t l i * R x ^ 2 ≤ …
  refine intervalIntegral.integral_mono_on_of_le_Ioo (H.1.2 i hi).le (Continuous.intervalIntegrable (by fun_prop) _ _) (deni t l T).intervalIntegrable fun r m=>?_
  --> r : ℝ;  m : r ∈ Set.Ioo (rr i) (rr (i + 1))
  --> ⊢ cp t i * deriv R r ^ 2 + cq t l i * R r ^ 2 ≤ den t l R r
  obtain ⟨w,u⟩ := wp H ht hi.le
  --> w : 0 ≤ WW t i;  u : 0 ≤ MM t i
  have p := rpos H hi.le
  --> p : 0 < rr i
  have a : rr i^2 ≤ r^2 := by nlinarith [m.1]
  have b : min (rr i*SS (t%6) (rr i)) (rr (i+1)*SS (t%6) (rr i)) ≤ r*SS (t%6) r := by
    refine le_trans ?_ (mul_le_mul_of_nonneg_left (Sm H t m.1.le) (p.trans m.1).le)
    --> ⊢ min (rr i * SS (t % 6) (rr i)) (rr (i + 1) * SS (t % 6) (rr i)) ≤ r * SS (t % 6) (rr i)
    rcases le_total 0 (SS (t%6) (rr i)) with h|h
    --> h : 0 ≤ SS (t % 6) (rr i)
    · exact min_le_of_left_le (by nlinarith [m.1])
    --> h : SS (t % 6) (rr i) ≤ 0
    · exact min_le_of_right_le (by nlinarith [m.2])
  simp only [den,pote,ste H hi m,cp,cq]
  --> ⊢ WW t i * rr i ^ 2 / 2 * deriv R r ^ 2 + (WW t i * ↑l * (↑l + 1) / 2 + min (rr i * SS (t % 6) (rr i)) (rr (i + 1) * SS (t % 6) (rr i)) + MM t i * rr i ^ 2) * R r ^ 2 ≤ WW t i * ((r ^ 2 * deriv R r ^ 2 + ↑l * (↑l + 1) * R r ^ 2) / 2) + (r * SS (t % 6) r + MM t i * r ^ 2) * R r ^ 2
  linarith [mul_le_mul_of_nonneg_right b (sq_nonneg (R r)),mul_le_mul_of_nonneg_right a (show 0 ≤ WW t i*deriv R r^2/2+MM t i*R r^2 by positivity)]
lemma inner0 {t R} (l) (ht:t<12) (T:Test R) : -ZZ (t%6)*(rr 0*R (rr 0))^2 ≤ ∫r in 0..rr 0,den t l R r := by
  have c := T.1.continuous_deriv (by simp)
  --> c : Continuous (deriv R)
  have := T.1.continuous
  --> this : Continuous R
  obtain ⟨-,-,z,w,-⟩ := H.2.2.2.1 t ht
  --> z : 0 ≤ ZZ (t % 6);  w : 2 * ZZ (t % 6) * rr 0 ≤ WW t 0
  have d (r) : HasDerivAt (fun r=> -ZZ (t%6)*(r*R r)^2) (-ZZ (t%6)*(2*(r*R r)*(R r+r*deriv R r))) r :=
    ((((hasDerivAt_id' r).fun_mul (T.1.differentiable (by simp) r).hasDerivAt).fun_pow 2).const_mul _).congr_deriv (by simp)
  have e := intervalIntegral.integral_eq_sub_of_hasDerivAt (a:=0) (b:=rr 0) (fun r _=>d r) (Continuous.intervalIntegrable (by fun_prop) _ _)
  --> e : ∫ (y : ℝ) in 0..rr 0, -ZZ (t % 6) * (2 * (y * R y) * (R y + y * deriv R y)) = -ZZ (t % 6) * (rr 0 * R (rr 0)) ^ 2 - -ZZ (t % 6) * (0 * R 0) ^ 2
  refine le_trans (by simp) (e.ge.trans (intervalIntegral.integral_mono_on_of_le_Ioo H.1.1.le (Continuous.intervalIntegrable (by fun_prop) _ _) (deni t l T).intervalIntegrable fun r m=>?_))
  --> r : ℝ;  m : r ∈ Set.Ioo 0 (rr 0)
  --> ⊢ -ZZ (t % 6) * (2 * (r * R r) * (R r + r * deriv R r)) ≤ den t l R r
  have i : idx rr nn r=0 := by
    by_contra c
    --> c : ¬idx rr nn r = 0  ⊢ False
    linarith [idx_sp c,rmono H (Nat.zero_le (idx rr nn r)) idx_le,m.2]
  have s : 0 ≤ SS (t%6) r+ZZ (t%6) := by
    have : SS (t%6) 0= -ZZ (t%6) := by simp [SS,Numerics.erf]
    linarith [Sm H t m.1.le]
  have v : 0 ≤ WW t 0-2*ZZ (t%6)*r := by nlinarith [m.2]
  obtain ⟨w,u⟩ := wp H ht (Nat.zero_le _)
  --> w : 0 ≤ WW t 0;  u : 0 ≤ MM t 0
  have p := m.1
  --> p : 0 < r
  have : 0 ≤ (WW t 0-2*ZZ (t%6)*r)*(r*deriv R r)^2/2+ZZ (t%6)*r*(R r+r*deriv R r)^2+((SS (t%6) r+ZZ (t%6))*r+MM t 0*r^2+WW t 0*l*(l+1)/2)*R r^2 := by positivity
  simp only [den,pote,st,i];/-> ⊢ … ≤ WW t 0 * ((r ^ 2 * deriv R r ^ 2 + ↑l * (↑l + 1) * R r ^ 2) / 2) + (r * SS (t % 6) r + MM t 0 * r ^ 2) * R r ^ 2 -/ linarith
lemma radial {t l R} (ht:t<12) (hl:l<5) (T:Test R) : 0 ≤ radialEnergy (st (WW t)) (pot t) l R+∑k∈range 2,(∑i∈range nn,FF t l k i*∫r in rr i..rr (i+1),R r)^2 := by
  obtain ⟨h0,hn,hs⟩ := H.2.2.2.2.1 t ht l hl
  --> h0 : ZZ (t % 6) * rr 0 ^ 2 ≤ QQ t l 0 0
  --> hn : psd 3 fun a b => dl a 1 * dl b 1 + dl a 2 * dl b 2 - Qb t l nn (dl a 0) (dl a 1) (dl a 2) (dl b 0) (dl b 1) (dl b 2)
  --> hs : ∀ i < nn, psd 6 fun a b => cm t l i (cp t i / hh i) (cqt t l i) (FF t l 0 i * hh i) (FF t l 1 i * hh i) a b
  let S (k n:ℕ) := ∑i∈range n,FF t l k i*∫r in rr i..rr (i+1),R r
  have I := deni t l T
  --> I : Integrable (den t l R) volume
  have A : ∀i ≤ nn,0 ≤ (∫r in 0..rr i,den t l R r)+Qb t l i (R (rr i)) (S 0 i) (S 1 i) (R (rr i)) (S 0 i) (S 1 i) := by
    intro i hi
    --> i : ℕ;  hi : i ≤ nn
    induction i with
    --> hi : 0 ≤ nn
    --> ⊢ 0 ≤ (∫ (r : ℝ) in 0..rr 0, den t l R r) + Qb t l 0 (R (rr 0)) (S 0 0) (S 1 0) (R (rr 0)) (S 0 0) (S 1 0)
    | zero => simp [S,Qb]; /-> ⊢ 0 ≤ (∫ (r : ℝ) in 0..rr 0, den t l R r) + QQ t l 0 0 * R (rr 0) * R (rr 0) -/ linarith [inner0 H l ht T,mul_le_mul_of_nonneg_right h0 (sq_nonneg (R (rr 0)))]
    | succ i ih =>
      --> ih : i ≤ nn → 0 ≤ (∫ (r : ℝ) in 0..rr i, den t l R r) + Qb t l i (R (rr i)) (S 0 i) (S 1 i) (R (rr i)) (S 0 i) (S 1 i)
      --> hi : i + 1 ≤ nn
      --> ⊢ 0 ≤ (∫ (r : ℝ) in 0..rr (i + 1), den t l R r) + Qb t l (i + 1) (R (rr (i + 1))) (S 0 (i + 1)) (S 1 (i + 1)) (R (rr (i + 1))) (S 0 (i + 1)) (S 1 (i + 1))
      have ih := ih (by omega)
      --> ih : 0 ≤ (∫ (r : ℝ) in 0..rr i, den t l R r) + Qb t l i (R (rr i)) (S 0 i) (S 1 i) (R (rr i)) (S 0 i) (S 1 i)
      have lt := H.1.2 i hi
      --> lt : rr i < rr (i + 1)
      obtain ⟨x,mx,ex⟩ := mv (f:=fun r=>R r^2) lt (T.1.continuous.pow 2)
      --> x : ℝ;  mx : x ∈ Set.Icc (rr i) (rr (i + 1))
      --> ex : ∫ (r : ℝ) in rr i..rr (i + 1), R r ^ 2 = (rr (i + 1) - rr i) * R x ^ 2
      obtain ⟨y,my,ey⟩ := mv lt T.1.continuous
      --> y : ℝ;  my : y ∈ Set.Icc (rr i) (rr (i + 1))
      --> ey : ∫ (r : ℝ) in rr i..rr (i + 1), R r = (rr (i + 1) - rr i) * R y
      have c := cell H l ht hi T
      --> c : (cp t i * ∫ (r : ℝ) in rr i..rr (i + 1), deriv R r ^ 2) + cq t l i * ∫ (r : ℝ) in rr i..rr (i + 1), R r ^ 2 ≤ ∫ (r : ℝ) in rr i..rr (i + 1), den t l R r
      rw [ex] at c
      --> c : … + cq t l i * ((rr (i + 1) - rr i) * R x ^ 2) ≤ …
      have e (k) : S k (i+1)=S k i+FF t l k i*(hh i*R y) := by simp only [S,sum_range_succ,ey,hh]
      have p : 0 ≤ cp t i := by have := (wp H ht (i:=i) (by omega)).1; unfold cp;/-> this : 0 ≤ WW t i  ⊢ 0 ≤ WW t i * rr i ^ 2 / 2 -/ positivity
      have d1 := mul_le_mul_of_nonneg_left (dev T lt mx) p
      --> d1 : cp t i * ((R x - R (rr i)) ^ 2 / (rr (i + 1) - rr i)) ≤ cp t i * ∫ (r : ℝ) in rr i..rr (i + 1), deriv R r ^ 2
      have d2 := mul_le_mul_of_nonneg_left (dev T lt my) p
      --> d2 : cp t i * ((R y - R (rr i)) ^ 2 / (rr (i + 1) - rr i)) ≤ cp t i * ∫ (r : ℝ) in rr i..rr (i + 1), deriv R r ^ 2
      have d3 := mul_le_mul_of_nonneg_left (dev T lt ⟨lt.le,le_rfl⟩) p
      --> d3 : cp t i * ((R (rr (i + 1)) - R (rr i)) ^ 2 / (rr (i + 1) - rr i)) ≤ cp t i * ∫ (r : ℝ) in rr i..rr (i + 1), deriv R r ^ 2
      rw [show rr (i+1)-rr i=hh i from rfl] at c d1 d2 d3
      --> c : … + cq t l i * (hh i * R x ^ 2) ≤ …
      --> d1 : cp t i * ((R x - R (rr i)) ^ 2 / hh i) ≤ cp t i * ∫ (r : ℝ) in rr i..rr (i + 1), deriv R r ^ 2
      --> d2 : cp t i * ((R y - R (rr i)) ^ 2 / hh i) ≤ cp t i * ∫ (r : ℝ) in rr i..rr (i + 1), deriv R r ^ 2
      --> d3 : cp t i * ((R (rr (i + 1)) - R (rr i)) ^ 2 / hh i) ≤ cp t i * ∫ (r : ℝ) in rr i..rr (i + 1), deriv R r ^ 2
      have q := hs i hi (fun j=>[R (rr i),S 0 i,S 1 i,R (rr (i+1))-R (rr i),R x-R (rr i),R y-R (rr i)].getD j 0)
      --> q : 0 ≤ ∑ i_1 ∈ range 6, ∑ j ∈ range 6, [R (rr i), S 0 i, S 1 i, R (rr (i + 1)) - R (rr i), R x - R (rr i), R y - R (rr i)].getD i_1 0 * (fun a b => cm t l i (cp t i / hh i) (cqt t l i) (FF t l 0 i * hh i) (FF t l 1 i * hh i) a b) i_1 j * [R (rr i), S 0 i, S 1 i, R (rr (i + 1)) - R (rr i), R x - R (rr i), R y - R (rr i)].getD j 0
      rw [e,e,←intervalIntegral.integral_add_adjacent_intervals (b:=rr i) I.intervalIntegrable I.intervalIntegrable]
      --> ⊢ 0 ≤ ((∫ (x : ℝ) in 0..rr i, den t l R x) + ∫ (x : ℝ) in rr i..rr (i + 1), den t l R x) + Qb t l (i + 1) (R (rr (i + 1))) (S 0 i + FF t l 0 i * (hh i * R y)) (S 1 i + FF t l 1 i * (hh i * R y)) (R (rr (i + 1))) (S 0 i + FF t l 0 i * (hh i * R y)) (S 1 i + FF t l 1 i * (hh i * R y))
      simp [sum_range_succ,cm,dl] at q
      simp only [Qb,cqt] at q ih ⊢
      --> ih : 0 ≤ (∫ (r : ℝ) in 0..rr i, den t l R r) + (QQ t l 0 i * R (rr i) * R (rr i) + QQ t l 1 i * (R (rr i) * S 0 i + S 0 i * R (rr i)) + QQ t l 2 i * (R (rr i) * S 1 i + S 1 i * R (rr i)) + QQ t l 3 i * S 0 i * S 0 i + QQ t l 4 i * (S 0 i * S 1 i + S 1 i * S 0 i) + QQ t l 5 i * S 1 i * S 1 i + 1e-11 * ↑i * (S 0 i * S 0 i + S 1 i * S 1 i))
      --> ⊢ (long)
      linear_combination q+ih+c+0.0003*d1+0.0003*d2+0.9994*d3
  have a := A nn le_rfl
  --> a : 0 ≤ (∫ (r : ℝ) in 0..rr nn, den t l R r) + Qb t l nn (R (rr nn)) (S 0 nn) (S 1 nn) (R (rr nn)) (S 0 nn) (S 1 nn)
  have q := hn (fun j=>[R (rr nn),S 0 nn,S 1 nn].getD j 0)
  --> q : 0 ≤ ∑ i ∈ range 3, ∑ j ∈ range 3, [R (rr nn), S 0 nn, S 1 nn].getD i 0 * (fun a b => dl a 1 * dl b 1 + dl a 2 * dl b 2 - Qb t l nn (dl a 0) (dl a 1) (dl a 2) (dl b 0) (dl b 1) (dl b 2)) i j * [R (rr nn), S 0 nn, S 1 nn].getD j 0
  have p := rpos H le_rfl
  --> p : 0 < rr nn
  have b : 0 ≤ ∫r in Set.Ioi (rr nn),den t l R r := setIntegral_nonneg measurableSet_Ioi fun r (m:rr nn<r)=>by
    --> r : ℝ;  m : rr nn < r  ⊢ 0 ≤ den t l R r
    obtain ⟨w,u,-,-,s⟩ := H.2.2.2.1 t ht
    --> w : 0 ≤ WW t nn;  u : 0 ≤ MM t nn;  s : 0 ≤ SS (t % 6) (rr nn) + MM t nn * rr nn
    have i : idx rr nn r=nn := le_antisymm idx_le (le_idx le_rfl m.le)
    have v : 0 ≤ SS (t%6) r+MM t nn*r := by nlinarith [Sm H t m.le]
    have : 0 ≤ r*SS (t%6) r+MM t nn*r^2 := by linarith [mul_nonneg (p.trans m).le v]
    simp only [den,pote,st,i];/-> ⊢ 0 ≤ WW t nn * ((r ^ 2 * deriv R r ^ 2 + ↑l * (↑l + 1) * R r ^ 2) / 2) + (r * SS (t % 6) r + MM t nn * r ^ 2) * R r ^ 2 -/ positivity
  change 0 ≤ (∫r in Set.Ioi 0,den t l R r)+∑k∈range 2,S k nn^2
  rw [←intervalIntegral.integral_interval_add_Ioi (b:=rr nn) I.integrableOn I.integrableOn]
  --> ⊢ 0 ≤ (∫ (x : ℝ) in 0..rr nn, den t l R x) + ∫ (x : ℝ) in Set.Ioi (rr nn), den t l R x ∂volume + ∑ k ∈ range 2, S k nn ^ 2
  simp [sum_range_succ,dl] at q ⊢
  --> ⊢ 0 ≤ … + (S 0 nn ^ 2 + S 1 nn ^ 2)
  simp only [Qb] at q a
  --> a : 0 ≤ … + (QQ t l 0 nn * R (rr nn) * R (rr nn) + QQ t l 1 nn * (R (rr nn) * S 0 nn + S 0 nn * R (rr nn)) + QQ t l 2 nn * (R (rr nn) * S 1 nn + S 1 nn * R (rr nn)) + QQ t l 3 nn * S 0 nn * S 0 nn + QQ t l 4 nn * (S 0 nn * S 1 nn + S 1 nn * S 0 nn) + QQ t l 5 nn * S 1 nn * S 1 nn + 1e-11 * ↑nn * (S 0 nn * S 0 nn + S 1 nn * S 1 nn))
  linarith
lemma pieces (F) (G:ℝ→ℝ→ℝ) (z:∀r,G r 0=0) (c:∀v,ContinuousOn (fun r=>G r (v/r^2)) (Set.Ioi 0)) :
    ∫r in Set.Ioi 0,G r (rf F r)=∑i∈range nn,∫r in rr i..rr (i+1),G r (F i/r^2) := by
  have e (i) (h:i<nn) : Set.EqOn (fun r=>G r (F i/r^2)) (fun r=>G r (rf F r)) (Set.Ioo (rr i) (rr (i+1))) := fun r m=>by
    --> i : ℕ;  h : i < nn;  r : ℝ;  m : r ∈ Set.Ioo (rr i) (rr (i + 1))
    --> ⊢ (fun r => G r (F i / r ^ 2)) r = (fun r => G r (rf F r)) r
    have : r∈Set.Ico (rr 0) (rr nn) := ⟨(rmono H (Nat.zero_le _) h.le).trans m.1.le,m.2.trans_le (rmono H h le_rfl)⟩
    simp only [rf,if_pos this,ste H h m]
  rw [setIntegral_eq_of_subset_of_forall_diff_eq_zero (s:=Set.Ico (rr 0) (rr nn)) measurableSet_Ioi (fun r m=>H.1.1.trans_le m.1) (fun r m=>by rw [rf,if_neg m.2,z]),integral_Ico_eq_integral_Ioc,←intervalIntegral.integral_of_le (rmono H (Nat.zero_le _) le_rfl),←intervalIntegral.sum_integral_adjacent_intervals]
  --> ⊢ ∑ k ∈ range nn, ∫ (x : ℝ) in rr k..rr (k + 1), G x (rf F x) = …
  · refine sum_congr rfl fun i h=>?_
    --> i : ℕ;  h : i ∈ range nn
    --> ⊢ ∫ (x : ℝ) in rr i..rr (i + 1), G x (rf F x) = ∫ (r : ℝ) in rr i..rr (i + 1), G r (F i / r ^ 2)
    rw [mem_range] at h
    --> h : i < nn
    simp only [intervalIntegral.integral_of_le (H.1.2 i h).le,integral_Ioc_eq_integral_Ioo]
    --> ⊢ ∫ (x : ℝ) in Set.Ioo (rr i) (rr (i + 1)), G x (rf F x) ∂volume = ∫ (r : ℝ) in Set.Ioo (rr i) (rr (i + 1)), G r (F i / r ^ 2) ∂volume
    exact (setIntegral_congr_fun measurableSet_Ioo (e i h)).symm
  --> ⊢ ∀ k < nn, IntervalIntegrable (fun x => G x (rf F x)) volume (rr k) (rr (k + 1))
  · intro i h
    --> i : ℕ;  h : i < nn  ⊢ IntervalIntegrable (fun x => G x (rf F x)) volume (rr i) (rr (i + 1))
    rw [intervalIntegrable_iff_integrableOn_Ioo_of_le (H.1.2 i h).le]
    --> ⊢ IntegrableOn (fun x => G x (rf F x)) (Set.Ioo (rr i) (rr (i + 1))) volume
    exact ((ContinuousOn.integrableOn_Icc ((c (F i)).mono fun r m=>(rpos H h.le).trans_le m.1)).mono_set Set.Ioo_subset_Icc_self).congr_fun (e i h) measurableSet_Ioo
lemma upos {i r} (h:i<nn) (m:r∈Set.uIcc (rr i) (rr (i+1))) : 0<r := by
  rw [Set.uIcc_of_le (H.1.2 i h).le] at m
  --> m : r ∈ Set.Icc (rr i) (rr (i + 1))
  exact (rpos H h.le).trans_le m.1
lemma rap (F l m) (c:Space) : Rapid fun x=>timesHarmonic (rf F) l m (x-c) := by
  have cy : Continuous (solidHarmonic l m) := by fun_prop
  have my := cy.measurable
  --> my : Measurable (solidHarmonic l m)
  refine ⟨by unfold timesHarmonic;fun_prop,fun n=>?_⟩
  --> n : ℕ  ⊢ ∃ C, ∀ (x : Space), (1 + ‖x‖) ^ n * |timesHarmonic (rf F) l m (x - c)| ≤ C
  obtain ⟨C,h⟩ := st_b F
  --> C : ℝ;  h : ∀ (r : ℝ), |st F r| ≤ C
  obtain ⟨B,b⟩ := (isCompact_closedBall (0:Space) 1).exists_bound_of_continuousOn cy.continuousOn
  --> B : ℝ;  b : ∀ x ∈ Metric.closedBall 0 1, ‖solidHarmonic l m x‖ ≤ B
  have p := H.1.1
  --> p : 0 < rr 0
  have q := rpos H le_rfl
  --> q : 0 < rr nn
  refine ⟨(1+(rr nn+‖c‖))^n*(|C|/rr 0^2*|B|),fun x=>?_⟩
  --> x : Space
  --> ⊢ (1 + ‖x‖) ^ n * |timesHarmonic (rf F) l m (x - c)| ≤ (1 + (rr nn + ‖c‖)) ^ n * (|C| / rr 0 ^ 2 * |B|)
  unfold timesHarmonic rf
  --> ⊢ (1 + ‖x‖) ^ n * |(if ‖x - c‖ ∈ Set.Ico (rr 0) (rr nn) then st F ‖x - c‖ / ‖x - c‖ ^ 2 else 0) * solidHarmonic l m (‖x - c‖⁻¹ • (x - c))| ≤ …
  split_ifs with k
  --> k : ‖x - c‖ ∈ Set.Ico (rr 0) (rr nn)  ⊢ (1 + ‖x‖) ^ n * |st F ‖x - c‖ / ‖x - c‖ ^ 2 * …| ≤ …
  · rw [abs_mul,abs_div,abs_sq]
    --> ⊢ (1 + ‖x‖) ^ n * (|st F ‖x - c‖| / ‖x - c‖ ^ 2 * |…|) ≤ …
    gcongr (1+?_)^n*(?_/?_^2*?_)
    --> ⊢ ‖x‖ ≤ rr nn + ‖c‖
    · linarith [k.2,norm_sub_norm_le x c]
    --> ⊢ |st F ‖x - c‖| ≤ |C|
    · exact (h _).trans (le_abs_self _)
    --> ⊢ rr 0 ≤ ‖x - c‖
    · exact k.1
    --> ⊢ |solidHarmonic l m (‖x - c‖⁻¹ • (x - c))| ≤ |B|
    · exact (b _ (by simp [norm_smul,inv_mul_le_one])).trans (le_abs_self _)
  --> k : ‖x - c‖ ∉ Set.Ico (rr 0) (rr nn)  ⊢ (1 + ‖x‖) ^ n * |0 * …| ≤ …
  · simp only [zero_mul,abs_zero,mul_zero];/-> ⊢ 0 ≤ (1 + (rr nn + ‖c‖)) ^ n * (|C| / rr 0 ^ 2 * |B|) -/ positivity
lemma ovl (F l m c) {u} (T:Test u) : ∫x,timesHarmonic (rf F) l m (x-c)*u x=∑i∈range nn,F i*∫r in rr i..rr (i+1),partialWave c l m u r := by
  have I (f:Space→ℝ) (h:Rapid f) : Integrable fun x=>f x*u x := by fun_prop
  have := (test_partialWave T c l m).1.continuous
  --> this : Continuous (partialWave c l m u)
  rw [integral_timesHarmonic_mul c (I _ (rap H ..)),pieces H F (fun r v=>r^2*(v*partialWave c l m u r)) (by simp) (fun v r (p:0<r)=>ContinuousAt.continuousWithinAt (by fun_prop (disch:=positivity)))]
  --> ⊢ ∑ i ∈ range nn, ∫ (r : ℝ) in rr i..rr (i + 1), r ^ 2 * (F i / r ^ 2 * partialWave c l m u r) = …
  refine sum_congr rfl fun i h=>?_
  --> i : ℕ;  h : i ∈ range nn
  --> ⊢ ∫ (r : ℝ) in rr i..rr (i + 1), r ^ 2 * (F i / r ^ 2 * partialWave c l m u r) = F i * ∫ (r : ℝ) in rr i..rr (i + 1), partialWave c l m u r
  rw [←intervalIntegral.integral_const_mul]
  --> ⊢ … = ∫ (x : ℝ) in rr i..rr (i + 1), F i * partialWave c l m u x
  refine intervalIntegral.integral_congr fun r m=>?_
  --> this : Continuous (partialWave c l m✝ u);  r : ℝ;  m : r ∈ Set.uIcc (rr i) (rr (i + 1))
  --> ⊢ r ^ 2 * (F i / r ^ 2 * partialWave c l m✝ u r) = F i * partialWave c l m✝ u r
  have := upos H (mem_range.1 h) m
  --> this : 0 < r
  field_simp
lemma nrm (t l k:ℕ) (m) (c:Space) (hm:m∈Icc (-l:ℤ) l) : ∫x,timesHarmonic (rf (FF t l k)) l m (x-c)^2 ≤ nm t l k := by
  have I (f:Space→ℝ) (h:Rapid f) : Integrable fun x=>f x*f x := by fun_prop
  rw [integral_sub_right_eq_self (fun x=>timesHarmonic (rf (FF t l k)) l m x^2)]
  --> ⊢ ∫ (x : Space), timesHarmonic (rf (FF t l k)) l m x ^ 2 ∂volume ≤ nm t l k
  simp only [sq]
  --> ⊢ ∫ (x : Space), timesHarmonic (rf (FF t l k)) l m x * timesHarmonic (rf (FF t l k)) l m x ∂volume ≤ nm t l k
  rw [integral_timesHarmonic_mul_timesHarmonic hm hm (I _ (by simpa using rap H (FF t l k) l m 0)),if_pos ⟨rfl,rfl⟩,pieces H _ (fun r v=>r^2*(v*v)) (by simp) (fun v r (p:0<r)=>ContinuousAt.continuousWithinAt (by fun_prop (disch:=positivity)))]
  --> ⊢ ∑ i ∈ range nn, ∫ (r : ℝ) in rr i..rr (i + 1), r ^ 2 * (FF t l k i / r ^ 2 * (FF t l k i / r ^ 2)) ≤ nm t l k
  refine sum_le_sum fun i h=>?_
  --> i : ℕ;  h : i ∈ range nn  ⊢ … ≤ hh i * (FF t l k i ^ 2 / rr i ^ 2)
  rw [mem_range] at h
  --> h : i < nn
  have lt := H.1.2 i h
  --> lt : rr i < rr (i + 1)
  refine (le_abs_self _).trans ((intervalIntegral.norm_integral_le_of_norm_le_const (E:=ℝ) (C:=FF t l k i^2/rr i^2) fun r m=>?_).trans_eq (by rw [abs_of_pos (sub_pos.2 lt),mul_comm];/-> ⊢ (rr (i + 1) - rr i) * (FF t l k i ^ 2 / rr i ^ 2) = hh i * (FF t l k i ^ 2 / rr i ^ 2) -/ rfl))
  --> hm : m✝ ∈ Icc (-↑l) ↑l;  r : ℝ;  m : r ∈ Set.uIoc (rr i) (rr (i + 1))
  --> ⊢ ‖r ^ 2 * (FF t l k i / r ^ 2 * (FF t l k i / r ^ 2))‖ ≤ FF t l k i ^ 2 / rr i ^ 2
  rw [Set.uIoc_of_le lt.le] at m
  --> m : r ∈ Set.Ioc (rr i) (rr (i + 1))
  have p := rpos H h.le
  --> p : 0 < rr i
  have q := p.trans m.1
  --> q : 0 < r
  rw [show r^2*(FF t l k i/r^2*(FF t l k i/r^2))=FF t l k i^2/r^2 by field_simp,Real.norm_of_nonneg (by positivity)]
  --> ⊢ FF t l k i ^ 2 / r ^ 2 ≤ FF t l k i ^ 2 / rr i ^ 2
  gcongr;/-> ⊢ rr i ≤ r -/ exact m.1.le
lemma atom {t u} (c) (ht:t<12) (T:Test u) : 0 ≤ (∫x,st (WW t) ‖x-c‖*(gradSq u x/2)+pot t ‖x-c‖*u x^2)+∑l∈range 4,∑m∈Icc (-l:ℤ) l,∑k∈range 2,(∫x,timesHarmonic (rf (FF t l k)) l m (x-c)*u x)^2 := by
  have a := sum_radialEnergy_le (w:=st (WW t)) c 4 T (fun _ _=>(wp H ht idx_le).1) (st_l _) (potl t) (st_m _) (by unfold pot;fun_prop) fun R T=>by
    --> R : ℝ → ℝ;  T : Test R  ⊢ 0 ≤ radialEnergy (st (WW t)) (pot t) 4 R
    have b := radial H (l:=4) ht (by omega) T
    --> b : 0 ≤ radialEnergy (st (WW t)) (pot t) 4 R + ∑ k ∈ range 2, (∑ i ∈ range nn, FF t 4 k i * ∫ (r : ℝ) in rr i..rr (i + 1), R r) ^ 2
    rwa [sum_eq_zero,add_zero] at b
    --> ⊢ ∀ x ∈ range 2, (∑ i ∈ range nn, FF t 4 x i * ∫ (r : ℝ) in rr i..rr (i + 1), R r) ^ 2 = 0
    intro k hk
    --> k : ℕ;  hk : k ∈ range 2  ⊢ (∑ i ∈ range nn, FF t 4 k i * ∫ (r : ℝ) in rr i..rr (i + 1), R r) ^ 2 = 0
    rw [sum_eq_zero fun i hi=>by rw [H.2.2.2.2.2.1 t ht k (mem_range.1 hk) i (mem_range.1 hi),zero_mul]];/-> ⊢ 0 ^ 2 = 0 -/ simp
  --> a : ∑ l ∈ range 4, ∑ m ∈ Icc (-↑l) ↑l, radialEnergy (st (WW t)) (pot t) l (partialWave c l m u) ≤ ∫ (x : Space), st (WW t) ‖x - c‖ * (gradSq u x / 2) + pot t ‖x - c‖ * u x ^ 2
  refine le_trans ?_ (add_le_add a le_rfl)
  --> ⊢ 0 ≤ ∑ l ∈ range 4, ∑ m ∈ Icc (-↑l) ↑l, radialEnergy (st (WW t)) (pot t) l (partialWave c l m u) + …
  simp only [←sum_add_distrib,ovl H _ _ _ _ T]
  --> ⊢ 0 ≤ ∑ x ∈ range 4, ∑ x_1 ∈ Icc (-↑x) ↑x, (radialEnergy (st (WW t)) (pot t) x (partialWave c x x_1 u) + ∑ x_2 ∈ range 2, (∑ i ∈ range nn, FF t x x_2 i * ∫ (r : ℝ) in rr i..rr (i + 1), partialWave c x x_1 u r) ^ 2)
  exact sum_nonneg fun l hl=>sum_nonneg fun m _=>radial H ht (by rw [mem_range] at hl;omega) (test_partialWave T ..)
end
end

-- Module Up
def Up.Facts : Prop :=
  ((∀ «i» : ℕ, «i» < (97 : ℕ) → ((0 : ℝ) < (Numerics.«ba» «i»))) ∧ ((∀ «i» : ℕ, «i» < (17 : ℕ) → ((0 : ℝ) < (Numerics.«bW0» «i» «i»))) ∧ ((∀ «i» : ℕ, «i» < (3 : ℕ) → ((0 : ℝ) < (Numerics.«bW1» «i» «i»))) ∧ (Numerics.«EU» < (-(121.555 : ℝ)))))) ∧
  True
section
open QM Numerics Finset
noncomputable def bas (i:ℕ) := gto (ba i) (.toLp 2 fun k=>bA i k) (fun _=>0)
lemma hsum (i j:ℕ) (F) : hermiteSum (ba i) (.toLp 2 fun k=>bA i k) (fun _=>0) (ba j) (.toLp 2 fun k=>bA j k) (fun _=>0) F = bK i j*F ![0,0,0] := by
  simp [hermiteSum,bK,prod_range_succ,mul_assoc]
lemma upper (h:Up.Facts) : quantity < -121.555 := by
  obtain ⟨ha,h0,h1,hE⟩ := h.1
  --> ha : ∀ i < 97, 0 < ba i;  h0 : ∀ i < 17, 0 < bW0 i i;  h1 : ∀ i < 3, 0 < bW1 i i;  hE : EU < -121.555
  have tb : ∀p<97,Trial (bas p) := fun p hp=>by have := ha p hp; unfold bas; /-> p : ℕ;  hp : p < 97;  this : 0 < ba p  ⊢ Trial (gto (ba p) (WithLp.toLp 2 fun k => bA p ↑k) fun x => 0) -/ fun_prop (disch:=assumption)
  have pp {p q} (hp:p<97) (hq:q<97) := add_pos (ha p hp) (ha q hq)
  --> pp : ∀ {p q : ℕ}, p < 97 → q < 97 → 0 < ba p + ba q
  have hS : ∀p<97,∀q<97,∫y,bas p y*bas q y=bS p q := fun p hp q hq=>by
    --> p : ℕ;  hp : p < 97;  q : ℕ;  hq : q < 97  ⊢ ∫ (y : Space), bas p y * bas q y = bS p q
    simp only [bas,gto_overlap (pp hp hq),bS,Finset.prod_range,ov]
  have a := orbitals_of_gramSchmidt (n:=17) (U:=bU0) tb bS (bC 0) bW0 hS (fun _ _ _ _=>by rw [bW0]) (fun _ _=>by rw [bU0]) h0
  --> a : Orbitals 17 (combine 97 bas bU0)
  have b := orbitals_of_gramSchmidt (n:=3) (U:=bU1) tb bS (bC 1) bW1 hS (fun _ _ _ _=>by rw [bW1]) (fun _ _=>by rw [bU1]) h1
  --> b : Orbitals 3 (combine 97 bas bU1)
  obtain ⟨t,p,n⟩ := occupy_spec (N:=20) a b rfl
  --> t : Trial (occupy 20 17 (combine 97 bas bU0) (combine 97 bas bU1))
  --> p : Pauli 17 (occupy 20 17 (combine 97 bas bU0) (combine 97 bas bU1))
  --> n : ∫ (x : Config 20), occupy 20 17 (combine 97 bas bU0) (combine 97 bas bU1) x ^ 2 = 1
  refine lt_of_le_of_lt ((regular_molecule 20 17 nuclei).groundEnergy_le ((smoothable_pauli 17).admits t p) (by rw [n];norm_num) ?_) hE
  --> ⊢ (molecule 20 17 nuclei).energy (occupy 20 17 (combine 97 bas bU0) (combine 97 bas bU1)) ≤ EU * ∫ (x : Config 20), occupy 20 17 (combine 97 bas bU0) (combine 97 bas bU1) x ^ 2
  rw [n,mul_one,←form_self,(elements_molecule 20 17 nuclei).density (P:=bD0) (Q:=bD1) tb a b rfl (fun _ _=>rfl) (fun _ _=>rfl),enuc,EU]
  apply le_of_eq
  refine congrArg₂ _ (congrArg _ ?_) (congrArg (fun x:ℝ=>x/2) ?_)
  --> ⊢ ∑ p ∈ range 97, ∑ q ∈ range 97, (bD0 p q + bD1 p q) * form₁ (fun y => -(List.map (fun n => n.1 / ‖y - n.2‖) nuclei).sum) (bas p) (bas q) = ∑ p ∈ range 97, ∑ q ∈ range 97, (bD0 p q + bD1 p q) * bH p q
  · refine sum_congr rfl fun p hp=>sum_congr rfl fun q hq=>congrArg _ ?_
    --> p : ℕ;  hp : p ∈ range 97;  q : ℕ;  hq : q ∈ range 97
    --> ⊢ form₁ (fun y => -(List.map (fun n => n.1 / ‖y - n.2‖) nuclei).sum) (bas p) (bas q) = bH p q
    rw [mem_range] at hp hq
    --> hp : p < 97;  hq : q < 97
    have tp := tb p hp
    --> tp : Trial (bas p)
    have tq := tb q hq
    --> tq : Trial (bas q)
    have v (a) : ∫y,1/‖y-cen a‖*(bas p y*bas q y)=bV p q a := by
      simp only [bas,gto_coulomb (pp hp hq),hsum,hermiteCoulomb_zero]
      simp [bV,sum_range_succ,productCentre,bP,cen]
    simp only [nuc,sum_nucleiOf]
    --> ⊢ form₁ (fun y => -∑ x ∈ range 6, ZZ x / ‖y - !₂[XX x 0, XX x 1, XX x 2]‖) (bas p) (bas q) = bH p q
    rw [form₁_eq (by fun_prop) tp tq,bH,sub_eq_add_neg]
    --> ⊢ ∑ k, (∫ (x : Space), pd (unit k) (bas p) x * pd (unit k) (bas q) x) / 2 + ∫ (x : Space), (-∑ x_1 ∈ range 6, ZZ x_1 / ‖x - !₂[XX x_1 0, XX x_1 1, XX x_1 2]‖) * (bas p x * bas q x) = ∑ k ∈ range 3, (∏ m ∈ range 3, if m = k then qm_slopes (ba p) (bA p m) 0 (ba q) (bA q m) 0 else ov p q m) / 2 + -∑ a ∈ range 6, ZZ a * bV p q a
    refine congrArg₂ _ ?_ ?_
    --> ⊢ ∑ k, (∫ (x : Space), pd (unit k) (bas p) x * pd (unit k) (bas q) x) / 2 = ∑ k ∈ range 3, (∏ m ∈ range 3, if m = k then qm_slopes (ba p) (bA p m) 0 (ba q) (bA q m) 0 else ov p q m) / 2
    · simp only [bas,gto_slopes (pp hp hq),Finset.sum_range,Finset.prod_range,ov,Fin.val_inj]
    --> ⊢ … = -∑ a ∈ range 6, ZZ a * bV p q a
    · simp only [←v,←integral_const_mul]
      --> ⊢ … = -∑ x ∈ range 6, ∫ (a : Space), ZZ x * (1 / ‖a - cen x‖ * (bas p a * bas q a))
      rw [←integral_finsetSum _ (by intros;fun_prop),←integral_neg]
      --> ⊢ … = ∫ (a : Space), -∑ i ∈ range 6, ZZ i * (1 / ‖a - cen i‖ * (bas p a * bas q a))
      simp only [neg_mul,sum_mul,cen,div_eq_mul_inv,one_mul,mul_assoc]
  --> ⊢ ∑ p ∈ range 97, ∑ q ∈ range 97, ∑ r ∈ range 97, ∑ s ∈ range 97, ((bD0 p q + bD1 p q) * (bD0 r s + bD1 r s) - bD0 p s * bD0 q r - bD1 p s * bD1 q r) * ∫ (y : Space) (z : Space), (bas p * bas q) y * (bas r * bas s) z / ‖y - z‖ = ∑ p ∈ range 97, ∑ q ∈ range 97, ∑ r ∈ range 97, ∑ s ∈ range 97, ((bD0 p q + bD1 p q) * (bD0 r s + bD1 r s) - bD0 p s * bD0 q r - bD1 p s * bD1 q r) * bG p q r s
  · refine sum_congr rfl fun p hp=>sum_congr rfl fun q hq=>sum_congr rfl fun r hr=>sum_congr rfl fun s hs=>congrArg _ ?_
    --> p : ℕ;  hp : p ∈ range 97;  q : ℕ;  hq : q ∈ range 97;  r : ℕ;  hr : r ∈ range 97;  s : ℕ
    --> hs : s ∈ range 97
    --> ⊢ ∫ (y : Space) (z : Space), (bas p * bas q) y * (bas r * bas s) z / ‖y - z‖ = bG p q r s
    rw [mem_range] at hp hq hr hs
    --> hp : p < 97;  hq : q < 97;  hr : r < 97;  hs : s < 97
    have z : (![0,0,0]+![0,0,0]:Fin 3→ℕ)=![0,0,0] := by simp
    simp only [Pi.mul_apply,bas,gto_repulsion (pp hp hq) (pp hr hs),hsum,z,hermiteCoulomb_zero]
    simp [bG,sum_range_succ,productCentre,bP]
end

-- Module Main
theorem Facts.Lo (h : _root_.Facts) : Lo.Facts := …  -- left out, as it's much like another proof
theorem Facts.Up (h : _root_.Facts) : Up.Facts :=
  ⟨h.2.2.2.2.2.2.2.2.1, trivial⟩
section
open QM Numerics Finset
lemma dsq (x:Space) (a) : ‖x-cen a‖^2=(x 0-XX a 0)^2+(x 1-XX a 1)^2+(x 2-XX a 2)^2 := by
  simp [EuclideanSpace.norm_sq_eq,Fin.sum_univ_three,cen]
lemma gple (a k y) : gp a k (idx gy ng y)^2 ≤ (y-XX a k)^2 := by
  rw [←sq_abs (y-_)]
  --> ⊢ gp a k (idx gy ng y) ^ 2 ≤ |y - XX a k| ^ 2
  unfold gp
  --> ⊢ max 0 (max (if idx gy ng y = 0 then 0 else gy (idx gy ng y) - XX a k) (if idx gy ng y < ng then XX a k - gy (idx gy ng y + 1) else 0)) ^ 2 ≤ |y - XX a k| ^ 2
  refine pow_le_pow_left₀ (le_max_left _ _) (max_le (abs_nonneg _) (max_le ?_ ?_)) 2 <;> split_ifs with h
  --> h : idx gy ng y = 0  ⊢ 0 ≤ |y - XX a k|
  · positivity
  --> h : ¬idx gy ng y = 0  ⊢ gy (idx gy ng y) - XX a k ≤ |y - XX a k|
  · linarith [idx_sp h,le_abs_self (y-XX a k)]
  --> h : idx gy ng y < ng  ⊢ XX a k - gy (idx gy ng y + 1) ≤ |y - XX a k|
  · have : y<gy (idx gy ng y+1) := by
      by_contra! c
      --> c : gy (idx gy ng y + 1) ≤ y  ⊢ False
      have := le_idx (n:=ng) h c
      --> this : (idx gy ng y).succ ≤ idx gy ng y
      omega
    linarith [neg_le_abs (y-XX a k)]
  --> h : ¬idx gy ng y < ng  ⊢ 0 ≤ |y - XX a k|
  · positivity
lemma lcle (x:Space) (a) : lc (idx gy ng (x 1)) (idx gy ng (x 2)) a  ≤  idx rr nn ‖x-cen a‖ := by
  simp only [lc,loc]
  --> ⊢ (if rr (min (bs 15 0 16384 √(gp a 1 (idx gy ng (x.ofLp 1)) ^ 2 + gp a 2 (idx gy ng (x.ofLp 2)) ^ 2)) nn) ≤ √(gp a 1 (idx gy ng (x.ofLp 1)) ^ 2 + gp a 2 (idx gy ng (x.ofLp 2)) ^ 2) then min (bs 15 0 16384 √(gp a 1 (idx gy ng (x.ofLp 1)) ^ 2 + gp a 2 (idx gy ng (x.ofLp 2)) ^ 2)) nn else 0) ≤ idx rr nn ‖x - cen a‖
  split_ifs with h
  --> h : rr (min (bs 15 0 16384 √(gp a 1 (idx gy ng (x.ofLp 1)) ^ 2 + gp a 2 (idx gy ng (x.ofLp 2)) ^ 2)) nn) ≤ √(gp a 1 (idx gy ng (x.ofLp 1)) ^ 2 + gp a 2 (idx gy ng (x.ofLp 2)) ^ 2)
  --> ⊢ … ≤ idx rr nn ‖x - cen a‖
  · refine le_idx (min_le_right _ _) (h.trans (Real.sqrt_le_iff.2 ⟨norm_nonneg _,?_⟩))
    --> ⊢ gp a 1 (idx gy ng (x.ofLp 1)) ^ 2 + gp a 2 (idx gy ng (x.ofLp 2)) ^ 2 ≤ ‖x - cen a‖ ^ 2
    linarith [dsq x a,gple a 1 (x 1),gple a 2 (x 2),sq_nonneg (x 0-XX a 0)]
  --> h : ¬rr (min (bs 15 0 16384 √(gp a 1 (idx gy ng (x.ofLp 1)) ^ 2 + gp a 2 (idx gy ng (x.ofLp 2)) ^ 2)) nn) ≤ √(gp a 1 (idx gy ng (x.ofLp 1)) ^ 2 + gp a 2 (idx gy ng (x.ofLp 2)) ^ 2)
  --> ⊢ 0 ≤ idx rr nn ‖x - cen a‖
  · omega
noncomputable def VV (x:Space) := ∑a∈range 6,(∑j∈range 6,qq a j*softCoulomb (1/√(2/9+vv j)) ‖x-cen a‖-ZZ a/‖x-cen a‖)
@[fun_prop] lemma VVw : Weight VV := by unfold VV;/-> ⊢ Weight fun x => ∑ a ∈ range 6, (∑ j ∈ range 6, qq a j * softCoulomb (1 / √(2 / 9 + vv j)) ‖x - cen a‖ - ZZ a / ‖x - cen a‖) -/ fun_prop
lemma split6 (H:Lo.Facts) {s u} (hs:s<2) (T:Test u) : ∑a∈range 6,(∫x,st (WW (6*s+a)) ‖x-cen a‖*(gradSq u x/2)+pot (6*s+a) ‖x-cen a‖*u x^2) ≤ form₁ VV u u+ee s*∫x,u x^2 := by
  let v (a:ℕ) (x:Space) := ∑j∈range 6,qq a j*softCoulomb (1/√(2/9+vv j)) ‖x-cen a‖-ZZ a/‖x-cen a‖
  have vw (a) : Weight (v a) := by simp only [v];/-> ⊢ Weight fun x => ∑ j ∈ range 6, qq a j * softCoulomb (1 / √(2 / 9 + vv j)) ‖x - cen a‖ - ZZ a / ‖x - cen a‖ -/ fun_prop
  have I (f g:Space→ℝ) (a:Weight f) (b:Weight g) : Integrable fun x=>f x*(gradSq u x/2)+g x*u x^2 := by fun_prop
  have J (a) := I _ _ (st_s (WW (6*s+a)) (cen a)).weight ((vw a).add (st_s (MM (6*s+a)) (cen a)).weight)
  --> J : ∀ (a : ℕ), Integrable (fun x => st (WW (6 * s + a)) ‖x - cen a‖ * (gradSq u x / 2) + (v a x + st (MM (6 * s + a)) ‖x - cen a‖) * u x ^ 2) volume
  calc _ = ∑a∈range 6,∫x,st (WW (6*s+a)) ‖x-cen a‖*(gradSq u x/2)+(v a x+st (MM (6*s+a)) ‖x-cen a‖)*u x^2 := by
        refine sum_congr rfl fun a h=>integral_congr_ae ?_
        --> a : ℕ;  h : a ∈ range 6  ⊢ (fun x => …) =ᵐ[volume] fun x => …
        filter_upwards [volume.ae_ne (cen a)] with x hx
        --> x : Space;  hx : x ≠ cen a
        --> ⊢ st (WW (6 * s + a)) ‖x - cen a‖ * (gradSq u x / 2) + pot (6 * s + a) ‖x - cen a‖ * u x ^ 2 = st (WW (6 * s + a)) ‖x - cen a‖ * (gradSq u x / 2) + (v a x + st (MM (6 * s + a)) ‖x - cen a‖) * u x ^ 2
        have e : (6*s+a)%6=a := by rw [mem_range] at h;/-> h : a < 6 -/ omega
        simp only [pot,e,v,SS,softCoulomb_eq_erf _ (norm_ne_zero_iff.2 (sub_ne_zero.2 hx)),sub_div,sum_div,mul_div_assoc]
    _  ≤  ∫x,gradSq u x/2+VV x*u x^2+ee s*u x^2 := by
        rw [←integral_finsetSum _ fun a _=>J a]
        --> ⊢ ∫ (a : Space), ∑ i ∈ range 6, (st (WW (6 * s + i)) ‖a - cen i‖ * (gradSq u a / 2) + (v i a + st (MM (6 * s + i)) ‖a - cen i‖) * u a ^ 2) ≤ …
        refine integral_mono (integrable_finsetSum _ fun a _=>J a) (by fun_prop) fun x=>?_
        --> x : Space
        --> ⊢ ∑ i ∈ range 6, (st (WW (6 * s + i)) ‖x - cen i‖ * (gradSq u x / 2) + (v i x + st (MM (6 * s + i)) ‖x - cen i‖) * u x ^ 2) ≤ …
        obtain ⟨a,b⟩ := H.2.2.2.2.2.2.1 (idx gy ng (x 1)) (Nat.lt_succ_of_le idx_le) (idx gy ng (x 2)) (Nat.lt_succ_of_le idx_le) s hs
        --> a : ∑ a ∈ range 6, WW (6 * s + a) (lc (idx gy ng (x.ofLp 1)) (idx gy ng (x.ofLp 2)) a) ≤ 1
        --> b : ∑ a ∈ range 6, MM (6 * s + a) (lc (idx gy ng (x.ofLp 1)) (idx gy ng (x.ofLp 2)) a) ≤ ee s
        have m (a) (h:a∈range 6) := wm H (t:=6*s+a) (by rw [mem_range] at h;omega) (lcle x a) idx_le
        --> m : ∀ a ∈ range 6, WW (6 * s + a) (idx rr nn ‖x - cen a‖) ≤ WW (6 * s + a) (lc (idx gy ng (x.ofLp 1)) (idx gy ng (x.ofLp 2)) a) ∧ MM (6 * s + a) (idx rr nn ‖x - cen a‖) ≤ MM (6 * s + a) (lc (idx gy ng (x.ofLp 1)) (idx gy ng (x.ofLp 2)) a)
        have A := mul_le_mul_of_nonneg_right ((sum_le_sum fun a h=>(m a h).1).trans a) (show 0 ≤ gradSq u x/2 by unfold gradSq;/-> ⊢ 0 ≤ (∑ k, pd (unit k) u x ^ 2) / 2 -/ positivity)
        --> A : (∑ i ∈ range 6, WW (6 * s + i) (idx rr nn ‖x - cen i‖)) * (gradSq u x / 2) ≤ 1 * (gradSq u x / 2)
        have B := mul_le_mul_of_nonneg_right ((sum_le_sum fun a h=>(m a h).2).trans b) (sq_nonneg (u x))
        --> B : (∑ i ∈ range 6, MM (6 * s + i) (idx rr nn ‖x - cen i‖)) * u x ^ 2 ≤ ee s * u x ^ 2
        simp only [sum_add_distrib,←sum_mul,st,show VV x=∑a∈range 6,v a x from rfl]
        --> ⊢ (∑ i ∈ range 6, WW (6 * s + i) (idx rr nn ‖x - cen i‖)) * (gradSq u x / 2) + (∑ x_1 ∈ range 6, v x_1 x + ∑ x_1 ∈ range 6, MM (6 * s + x_1) (idx rr nn ‖x - cen x_1‖)) * u x ^ 2 ≤ gradSq u x / 2 + (∑ x_1 ∈ range 6, v x_1 x) * u x ^ 2 + ee s * u x ^ 2
        linarith
    _ = _ := by
        rw [form₁_self VVw (by fun_prop)]
        --> ⊢ … = ((∫ (x : Space), gradSq u x) / 2 + ∫ (x : Space), VV x * u x ^ 2) + ee s * ∫ (x : Space), u x ^ 2
        simp (disch:=fun_prop) only [integral_add,integral_div,integral_const_mul]
lemma fill (H:Lo.Facts) (s) (hs:s<2) {ψ:Config 20→ℝ} (T:Test ψ) (P:Pauli 17 ψ) : (spinCount 20 17 s*(-ee s)-trc s)*∫x,ψ x^2 ≤ ∑i with spin 17 i=s,((∫x,gradSqOf i ψ x)/2+∫x,VV (x i)*ψ x^2) := by
  refine le_trans ?_ (filling_squares (e:= -ee s) (t:=range 6 ×ˢ (range 4).sigma fun l:ℕ=>Icc (-l:ℤ) l ×ˢ range 2) (w:=fun _=>1) (f:=fun p x=>timesHarmonic (rf (FF (6*s+p.1) p.2.1 p.2.2.2)) p.2.1 p.2.2.1 (x-cen p.1)) s (by omega) P T VVw (fun _ _=>rap H ..) (fun _ _=>zero_le_one) fun u U=>?_)
  --> ⊢ … ≤ (↑(spinCount 20 17 s) * -ee s - ∑ a ∈ range 6 ×ˢ (range 4).sigma fun l => Icc (-↑l) ↑l ×ˢ range 2, 1 * ∫ (y : Space), timesHarmonic (rf (FF (6 * s + a.1) a.2.fst a.2.snd.2)) a.2.fst a.2.snd.1 (y - cen a.1) ^ 2) * ∫ (x : Config 20), ψ x ^ 2
  · refine mul_le_mul_of_nonneg_right (sub_le_sub_left ?_ _) (by positivity)
    --> ⊢ ∑ a ∈ range 6 ×ˢ (range 4).sigma fun l => Icc (-↑l) ↑l ×ˢ range 2, 1 * ∫ (y : Space), timesHarmonic (rf (FF (6 * s + a.1) a.2.fst a.2.snd.2)) a.2.fst a.2.snd.1 (y - cen a.1) ^ 2 ≤ trc s
    simp only [sum_product,sum_sigma,one_mul,trc]
    --> ⊢ ∑ x ∈ range 6, ∑ x_1 ∈ range 4, ∑ x_2 ∈ Icc (-↑x_1) ↑x_1, ∑ x_3 ∈ range 2, ∫ (y : Space), timesHarmonic (rf (FF (6 * s + x) x_1 x_3)) x_1 x_2 (y - cen x) ^ 2 ≤ ∑ a ∈ range 6, ∑ l ∈ range 4, (2 * ↑l + 1) * ∑ k ∈ range 2, nm (6 * s + a) l k
    refine sum_le_sum fun a _=>sum_le_sum fun l _=>(sum_le_sum fun m h=>sum_le_sum fun k _=>nrm H _ l k m _ h).trans ?_
    --> a : ℕ;  x✝¹ : a ∈ range 6;  l : ℕ;  x✝ : l ∈ range 4
    --> ⊢ ∑ i ∈ Icc (-↑l) ↑l, ∑ i ∈ range 2, nm (6 * s + a) l i ≤ (2 * ↑l + 1) * ∑ k ∈ range 2, nm (6 * s + a) l k
    rw [sum_const,show (Icc (-l:ℤ) l).card=2*l+1 by simp;omega];/-> ⊢ (2 * l + 1) • ∑ i ∈ range 2, nm (6 * s + a) l i ≤ (2 * ↑l + 1) * ∑ k ∈ range 2, nm (6 * s + a) l k -/ simp
  --> u : Space → ℝ;  U : Test u
  --> ⊢ -ee s * ∫ (y : Space), u y ^ 2 ≤ form₁ VV u u + ∑ a ∈ range 6 ×ˢ (range 4).sigma fun l => Icc (-↑l) ↑l ×ˢ range 2, 1 * (∫ (y : Space), timesHarmonic (rf (FF (6 * s + a.1) a.2.fst a.2.snd.2)) a.2.fst a.2.snd.1 (y - cen a.1) * u y) ^ 2
  · simp only [sum_product,sum_sigma,one_mul]
    --> ⊢ -ee s * ∫ (y : Space), u y ^ 2 ≤ form₁ VV u u + ∑ x ∈ range 6, ∑ x_1 ∈ range 4, ∑ x_2 ∈ Icc (-↑x_1) ↑x_1, ∑ x_3 ∈ range 2, (∫ (y : Space), timesHarmonic (rf (FF (6 * s + x) x_1 x_3)) x_1 x_2 (y - cen x) * u y) ^ 2
    have a := sum_nonneg fun a (h:a∈range 6)=>atom H (t:=6*s+a) (cen a) (by rw [mem_range] at h;omega) U
    --> a : 0 ≤ ∑ i ∈ range 6, ((∫ (x : Space), st (WW (6 * s + i)) ‖x - cen i‖ * (gradSq u x / 2) + pot (6 * s + i) ‖x - cen i‖ * u x ^ 2) + ∑ l ∈ range 4, ∑ m ∈ Icc (-↑l) ↑l, ∑ k ∈ range 2, (∫ (x : Space), timesHarmonic (rf (FF (6 * s + i) l k)) l m (x - cen i) * u x) ^ 2)
    rw [sum_add_distrib] at a
    --> a : 0 ≤ (∑ x ∈ range 6, ∫ (x_1 : Space), st (WW (6 * s + x)) ‖x_1 - cen x‖ * (gradSq u x_1 / 2) + pot (6 * s + x) ‖x_1 - cen x‖ * u x_1 ^ 2) + ∑ x ∈ range 6, ∑ l ∈ range 4, ∑ m ∈ Icc (-↑l) ↑l, ∑ k ∈ range 2, (∫ (x_1 : Space), timesHarmonic (rf (FF (6 * s + x) l k)) l m (x_1 - cen x) * u x_1) ^ 2
    linarith [split6 H hs U]
noncomputable def CC : ℝ := EN-DD/2-20*(1/√(2*Real.pi*(2/9)))
lemma ons (H:Lo.Facts) (x:Config 20) (d:∀i j,i≠j→x i≠x j) : CC+∑i,VV (x i) ≤ (molecule 20 17 nuclei).potential x := by
  have o := (onsager_clouds x (w:=fun _=>2/9) (by norm_num) (range 36) (fun a=>qq (a/6) (a%6)) (fun a=>cen (a/6)) (v:=fun a=>vv (a%6)) (fun a _=>(H.2.1 _ (by omega)).1)).trans (sum_le_sum fun i _=>sum_le_sum fun j h=>softCoulomb_le _ (norm_pos_iff.2 (sub_ne_zero.2 (d i j (mem_Iio.1 h).ne'))))
  --> o : ∑ i, (∑ a ∈ range 36, qq (a / 6) (a % 6) * softCoulomb (1 / √(2 / 9 + vv (a % 6))) ‖x i - cen (a / 6)‖ - 1 / √(2 * Real.pi * (2 / 9))) - (∑ a ∈ range 36, ∑ b ∈ range 36, qq (a / 6) (a % 6) * softCoulomb (1 / √(vv (a % 6) + vv (b % 6))) ‖cen (a / 6) - cen (b / 6)‖ * qq (b / 6) (b % 6)) / 2 ≤ ∑ i, ∑ i_1 < i, 1 / ‖x i - x i_1‖
  have n (a b) : ‖cen a-cen b‖^2=∑k∈range 3,(XX a k-XX b k)^2 := by rw [dsq];/-> ⊢ ((cen a).ofLp 0 - XX b 0) ^ 2 + ((cen a).ofLp 1 - XX b 1) ^ 2 + ((cen a).ofLp 2 - XX b 2) ^ 2 = … -/ simp [cen,sum_range_succ]
  have e : ∑a∈range 36,∑b∈range 36,qq (a/6) (a%6)*softCoulomb (1/√(vv (a%6)+vv (b%6))) ‖cen (a/6)-cen (b/6)‖*qq (b/6) (b%6)=DD := by simp only [softCoulomb_eq_boys,n,DD]
  have f (y:Space) := sum_range_div_mod 6 6 fun a j=>qq a j*softCoulomb (1/√(2/9+vv j)) ‖y-cen a‖
  --> f : ∀ (y : Space), ∑ p ∈ range (6 * 6), qq (p / 6) (p % 6) * softCoulomb (1 / √(2 / 9 + vv (p % 6))) ‖y - cen (p / 6)‖ = ∑ i ∈ range 6, ∑ j ∈ range 6, qq i j * softCoulomb (1 / √(2 / 9 + vv j)) ‖y - cen i‖
  simp only [Nat.reduceMul] at f
  --> f : ∀ (y : Space), ∑ p ∈ range 36, … = …
  simp only [e,f] at o
  --> o : ∑ x_1, (∑ i ∈ range 6, ∑ j ∈ range 6, qq i j * softCoulomb (1 / √(2 / 9 + vv j)) ‖x x_1 - cen i‖ - 1 / √(2 * Real.pi * (2 / 9))) - DD / 2 ≤ ∑ i, ∑ i_1 < i, 1 / ‖x i - x i_1‖
  simp only [molecule,enuc]
  --> ⊢ CC + ∑ i, VV (x i) ≤ coulomb nuclei x + EN
  simp only [coulomb,nuc,sum_nucleiOf,VV,CC,cen,sum_sub_distrib,sum_const,card_univ,Fintype.card_fin,nsmul_eq_mul,Nat.cast_ofNat] at o ⊢
  --> o : ∑ x_1, ∑ i ∈ range 6, ∑ j ∈ range 6, qq i j * softCoulomb (1 / √(2 / 9 + vv j)) ‖x x_1 - !₂[XX i 0, XX i 1, XX i 2]‖ - 20 * (1 / √(2 * Real.pi * (2 / 9))) - DD / 2 ≤ ∑ i, ∑ i_1 < i, 1 / ‖x i - x i_1‖
  --> ⊢ EN - DD / 2 - 20 * (1 / √(2 * Real.pi * (2 / 9))) + (∑ x_1, ∑ x_2 ∈ range 6, ∑ j ∈ range 6, qq x_2 j * softCoulomb (1 / √(2 / 9 + vv j)) ‖x x_1 - !₂[XX x_2 0, XX x_2 1, XX x_2 2]‖ - ∑ x_1, ∑ x_2 ∈ range 6, ZZ x_2 / ‖x x_1 - !₂[XX x_2 0, XX x_2 1, XX x_2 2]‖) ≤ ∑ x_1, ∑ j < x_1, 1 / ‖x x_1 - x j‖ - ∑ x_1, ∑ x_2 ∈ range 6, ZZ x_2 / ‖x x_1 - !₂[XX x_2 0, XX x_2 1, XX x_2 2]‖ + EN
  linarith
lemma lower (H:Lo.Facts) : -150.052 ≤ quantity := by
  refine (regular_molecule 20 17 nuclei).le_groundEnergy_iff.2 fun ψ T P=>?_
  --> ψ : (Fin 20 → Space) → ℝ;  T : Test ψ;  P : (molecule 20 17 nuclei).Allowed ψ
  --> ⊢ -150.052 * ∫ (x : Fin 20 → Space), ψ x ^ 2 ≤ (molecule 20 17 nuclei).energy ψ
  have a := add_spins (fill H 0 (by omega) T P) (fill H 1 (by omega) T P)
  --> a : ((↑(spinCount 20 17 0) * -ee 0 - trc 0) * ∫ (x : Config 20), ψ x ^ 2) + (↑(spinCount 20 17 1) * -ee 1 - trc 1) * ∫ (x : Config 20), ψ x ^ 2 ≤ ∑ i, ((∫ (x : Config 20), gradSqOf i ψ x) / 2 + ∫ (x : Config 20), VV (x i) * ψ x ^ 2)
  have I (i) : Integrable fun x=>VV (x i)*ψ x^2 := by unfold VV;/-> ⊢ Integrable (fun x => (∑ a ∈ range 6, (∑ j ∈ range 6, qq a j * softCoulomb (1 / √(2 / 9 + vv j)) ‖x i - cen a‖ - ZZ a / ‖x i - cen a‖)) * ψ x ^ 2) volume -/ fun_prop
  have J := integrable_finsetSum univ fun i _=>I i
  --> J : Integrable (fun a => ∑ i, VV (a i) * ψ a ^ 2) volume
  have K : Integrable fun x=>CC*ψ x^2 := by fun_prop
  have b : ∫x,(CC*ψ x^2+∑i,VV (x i)*ψ x^2) ≤ ∫x,(molecule 20 17 nuclei).potential x*ψ x^2 := by
    refine integral_mono_ae (K.add J) (by fun_prop) ?_
    --> ⊢ (fun x => …) ≤ᵐ[volume] fun x => …
    filter_upwards [ae_distinct] with x d
    --> x : Fin 20 → Space;  d : ∀ (i j : Fin 20), i ≠ j → x i ≠ x j
    --> ⊢ CC * ψ x ^ 2 + ∑ i, VV (x i) * ψ x ^ 2 ≤ (molecule 20 17 nuclei).potential x * ψ x ^ 2
    rw [←sum_mul,←add_mul]
    --> ⊢ (CC + ∑ i, VV (x i)) * ψ x ^ 2 ≤ (molecule 20 17 nuclei).potential x * ψ x ^ 2
    exact mul_le_mul_of_nonneg_right (ons H x d) (sq_nonneg _)
  rw [integral_add K J,integral_const_mul,integral_finsetSum _ fun i _=>I i] at b
  --> b : (CC * ∫ (a : Fin 20 → Space), ψ a ^ 2) + ∑ i, ∫ (a : Fin 20 → Space), VV (a i) * ψ a ^ 2 ≤ …
  rw [energy_eq (by fun_prop) (by fun_prop)]
  --> ⊢ … ≤ ∑ i, (∫ (x : Config 20), gradSqOf i ψ x) / (2 * (molecule 20 17 nuclei).mass i) + ∫ (x : Fin 20 → Space), (molecule 20 17 nuclei).potential x * ψ x ^ 2
  have c := mul_le_mul_of_nonneg_right H.2.2.2.2.2.2.2.1 (show 0 ≤ ∫x,ψ x^2 by positivity)
  --> c : -150.052 * ∫ (x : Fin 20 → Space), ψ x ^ 2 ≤ (EN - DD / 2 - 20 * (1 / √(2 * Real.pi * (2 / 9))) - 17 * ee 0 - 3 * ee 1 - trc 0 - trc 1) * ∫ (x : Fin 20 → Space), ψ x ^ 2
  simp only [show ∀i,(molecule 20 17 nuclei).mass i=1 from fun _=>rfl,mul_one]
  --> ⊢ … ≤ ∑ x, (∫ (x_1 : Config 20), gradSqOf x ψ x_1) / 2 + …
  norm_num [spinCount,sum_add_distrib] at a
  --> a : ((-(17 * ee 0) - trc 0) * ∫ (x : Config 20), ψ x ^ 2) + (-(3 * ee 1) - trc 1) * ∫ (x : Config 20), ψ x ^ 2 ≤ ∑ x, (∫ (x_1 : Config 20), gradSqOf x ψ x_1) / 2 + ∑ x, ∫ (x_1 : Config 20), VV (x_1 x) * ψ x_1 ^ 2
  unfold CC at b
  --> b : ((EN - DD / 2 - 20 * (1 / √(2 * Real.pi * (2 / 9)))) * ∫ (a : Fin 20 → Space), ψ a ^ 2) + … ≤ …
  linarith
theorem main : Facts → Claim (-150.052) ∧ ¬Claim (-121.555) := fun h=>⟨lower h.Lo,not_le.2 (upper h.Up)⟩
end
```
